# Ionisation energy of Be₂BH₃: bounds proved in Lean

## Problem

I want rigorous lower and upper bounds on the ionisation energy of the molecule Be₂BH₃ (SMILES [BeH][BH][BeH]), in hartree. That is the ground-state energy with 15 electrons minus that with 16, at the same positions of the nuclei. The Hamiltonian is the nonrelativistic Coulomb one, with fixed point nuclei, and each energy includes their repulsion. The Lean file below gives their positions in bohr. Each energy is the infimum over states of every spin.

## Result

The exact value is between 0 and 16.2001.

## The claim in Lean 4

```lean
import Mathlib

open MeasureTheory

abbrev Space := EuclideanSpace ℝ (Fin 3)

/-- `N` quantum particles: their masses, their potential energy, and a condition on their wave function. -/
structure Particles (N : ℕ) where
  mass : Fin N → ℝ
  potential : (Fin N → Space) → ℝ
  Allowed : ((Fin N → Space) → ℝ) → Prop

def Particles.IsState {N : ℕ} (S : Particles N) (ψ : (Fin N → Space) → ℝ) : Prop :=
  ContDiff ℝ (⊤ : ℕ∞) ψ ∧ HasCompactSupport ψ ∧ S.Allowed ψ ∧ ∫ x, ψ x ^ 2 = 1

noncomputable def kinetic {N : ℕ} (mass : Fin N → ℝ) (ψ : (Fin N → Space) → ℝ)
    (x : Fin N → Space) : ℝ :=
  ∑ i, ∑ k, fderiv ℝ ψ x (Pi.single i (EuclideanSpace.single k 1)) ^ 2 / (2 * mass i)

noncomputable def Particles.energy {N : ℕ} (S : Particles N) (ψ : (Fin N → Space) → ℝ) : ℝ :=
  ∫ x, (kinetic S.mass ψ x + S.potential x * ψ x ^ 2)

noncomputable def Particles.groundEnergy {N : ℕ} (S : Particles N) : ℝ :=
  sInf (S.energy '' {ψ | S.IsState ψ})

/-- The Pauli principle for electrons, of which the first `up` have spin up and the rest spin down. -/
def Pauli {N : ℕ} (up : ℕ) (ψ : (Fin N → Space) → ℝ) : Prop :=
  ∀ i j : Fin N, i ≠ j → (i.val < up ↔ j.val < up) → ∀ x, ψ (x ∘ Equiv.swap i j) = -ψ x

/-- The Coulomb energy of electrons at `x`, among nuclei given as (charge, position). -/
noncomputable def coulomb {N : ℕ} (nuclei : List (ℝ × Space)) (x : Fin N → Space) : ℝ :=
  ∑ i, ((∑ j ∈ Finset.Iio i, 1 / ‖x i - x j‖) - (nuclei.map fun n => n.1 / ‖x i - n.2‖).sum)

/-- The Coulomb repulsion of the nuclei, with each pair counted once. -/
noncomputable def nuclearRepulsion : List (ℝ × Space) → ℝ
  | [] => 0
  | n :: rest => (rest.map fun m => n.1 * m.1 / ‖n.2 - m.2‖).sum + nuclearRepulsion rest

/-- `N` electrons, `up` of them with spin up, among fixed nuclei. -/
noncomputable def molecule (N up : ℕ) (nuclei : List (ℝ × Space)) : Particles N where
  mass _ := 1
  potential x := coulomb nuclei x + nuclearRepulsion nuclei
  Allowed := Pauli up

/-- The same particles, with a further condition on their wave function. -/
def Particles.restrict {N : ℕ} (S : Particles N) (P : ((Fin N → Space) → ℝ) → Prop) : Particles N :=
  { S with Allowed := fun ψ => S.Allowed ψ ∧ P ψ }

/-- The same particles, with `V` added to their potential energy. -/
def Particles.perturb {N : ℕ} (S : Particles N) (V : (Fin N → Space) → ℝ) : Particles N :=
  { S with potential := fun x => S.potential x + V x }

/-- The energy levels, by the min-max principle. They are counted from 0, with multiplicity. -/
noncomputable def Particles.level {N : ℕ} (S : Particles N) (k : ℕ) : ℝ :=
  sInf {E | ∃ ψ : Fin (k + 1) → (Fin N → Space) → ℝ, ∀ c : Fin (k + 1) → ℝ, ∑ a, c a ^ 2 = 1 →
    S.IsState (∑ a, c a • ψ a) ∧ S.energy (∑ a, c a • ψ a) ≤ E}

noncomputable def mean {N : ℕ} (f ψ : (Fin N → Space) → ℝ) : ℝ :=
  ∫ x, f x * ψ x ^ 2

/-- The value of `A` in the ground state, or its least value if there are several: the lower limit of
`A ψ` as the energy of `ψ` tends to the lowest. -/
noncomputable def Particles.groundValue {N : ℕ} (S : Particles N) (A : ((Fin N → Space) → ℝ) → ℝ) : ℝ :=
  sSup {a | ∃ ε > 0, ∀ ψ, S.IsState ψ → S.energy ψ ≤ S.groundEnergy + ε → a ≤ A ψ}

noncomputable def nuclei : List (ℝ × Space) :=
  [(4, !₂[0, 3.169, 0.577]), (5, !₂[0, 0, -0.973]), (4, !₂[0, -3.169, 0.577]),
   (1, !₂[0, 5.398, 1.756]), (1, !₂[0, 0, -3.266]), (1, !₂[0, -5.398, 1.756])]

noncomputable def quantity : ℝ :=
  (molecule 15 8 nuclei).groundEnergy
    - (molecule 16 8 nuclei).groundEnergy

def Claim (bound : ℝ) : Prop :=
  bound ≤ quantity
```

No numerical facts are assumed, so `Facts` below is just `True`.

## Proof

Comments that start with `-->` or `/->` are Lean's own output: what is new in the first goal and its hypotheses before the next tactic, apart from very long entries. In them, … is a subterm that hasn't changed since that goal or hypothesis was last shown.

```lean
-- Left out here: 797 repetitive declarations (Config, unit, unitOf, …, molecule_potential_comp).
section
open QM MeasureTheory
noncomputable section
def PP (Z R r:ℝ):ℝ := if r<R then 2*Z*r/R^2+(Z*(1-r^2/R^2))^2/2 else Z/r
def ww (R r:ℝ):ℝ := if r<R then 1 else 0
lemma wi {f g:Space→ℝ} (c:Space) (R:ℝ) (hf:Weight f) (hg:Weight g): Weight fun x=>if ‖x-c‖<R then f x else g x := by
 have m:MeasurableSet {x:Space|‖x-c‖<R} := measurableSet_lt (by fun_prop) (by fun_prop)
 obtain ⟨n,h⟩:Weight fun x=>f x-g x := by fun_prop
 have k:Weight fun x=>if ‖x-c‖<R then f x-g x else 0 :=
  ⟨n,(h.indicator m).congr (.of_forall fun x=>by simp [Set.indicator,ite_div])⟩
 have a (k:Space→ℝ) (h:Weight k):Weight fun x=>k x+g x := by fun_prop
 convert a _ k using 2
 --> ⊢ (if ‖x✝ - c‖ < R then f x✝ else g x✝) = (if ‖x✝ - c‖ < R then f x✝ - g x✝ else 0) + g x✝
 split_ifs <;> ring
@[fun_prop] lemma wP (Z R:ℝ) (c:Space):Weight fun x=>PP Z R ‖x-c‖ := wi c R (by fun_prop) (by fun_prop)
@[fun_prop] lemma wW (R:ℝ) (c:Space):Weight fun x=>ww R ‖x-c‖ := wi c R (by fun_prop) (by fun_prop)
def BB (V w:Space→ℝ):Prop := Weight V ∧ Weight w ∧ ∀u,Test u→ ∫x,V x*u x^2 ≤ ∫x,w x*gradSq u x
lemma BB.add {a b c d} (h:BB a b) (k:BB c d):BB (fun x=>a x+c x) (fun x=>b x+d x) := by
 obtain ⟨h1,h2,h⟩:=h
 --> h1 : Weight a;  h2 : Weight b
 --> h : ∀ (u : Space → ℝ), Test u → ∫ (x : Space), a x * u x ^ 2 ≤ ∫ (x : Space), b x * gradSq u x
 obtain ⟨k1,k2,k⟩:=k
 --> k1 : Weight c;  k2 : Weight d
 --> k : ∀ (u : Space → ℝ), Test u → ∫ (x : Space), c x * u x ^ 2 ≤ ∫ (x : Space), d x * gradSq u x
 refine ⟨by fun_prop,by fun_prop,fun u hu=>?_⟩
 --> u : Space → ℝ;  hu : Test u
 --> ⊢ ∫ (x : Space), (fun x => a x + c x) x * u x ^ 2 ≤ ∫ (x : Space), (fun x => b x + d x) x * gradSq u x
 simp (disch:=fun_prop) only [add_mul,integral_add]
 --> ⊢ (∫ (a_1 : Space), a a_1 * u a_1 ^ 2) + ∫ (a : Space), c a * u a ^ 2 ≤ (∫ (a : Space), b a * gradSq u a) + ∫ (a : Space), d a * gradSq u a
 exact add_le_add (h u hu) (k u hu)
lemma bb (Z R:ℝ) (c:Space) (h:0<R):BB (fun x=>2*(Z/‖x-c‖-PP Z R ‖x-c‖)) (fun x=>ww R ‖x-c‖) := by
 have a (k:Space→ℝ) (h:Weight k):Weight fun x=>2*(Z/‖x-c‖-k x) := by fun_prop
 have w:=a _ (wP Z R c)
 --> w : Weight fun x => 2 * (Z / ‖x - c‖ - PP Z R ‖x - c‖)
 refine ⟨w,wW R c,fun u hu=>?_⟩
 --> u : Space → ℝ;  hu : Test u
 --> ⊢ ∫ (x : Space), … x * u x ^ 2 ≤ ∫ (x : Space), (fun x => ww R ‖x - c‖) x * gradSq u x
 refine barta_radial (C:={R}) (g:=fun r=>if r<R then Z*(1-r^2/R^2) else 0) (g':=fun r=>if r<R then Z*(-(2*r/R^2)) else 0) hu c (by simp) ?_ ?_ ?_ (wi c R (by fun_prop) (by fun_prop)) (wW R c) w ?_
 --> ⊢ ContinuousOn (fun r => if r < R then Z * (1 - r ^ 2 / R ^ 2) else 0) (Set.Ioi 0)
 · refine (Continuous.if ?_ (by fun_prop) (by fun_prop)).continuousOn
   --> ⊢ ∀ a ∈ frontier {x | x < R}, Z * (1 - a ^ 2 / R ^ 2) = 0
   intro r hr
   --> r : ℝ;  hr : r ∈ frontier {x | x < R}  ⊢ Z * (1 - r ^ 2 / R ^ 2) = 0
   have:r=R := frontier_lt_subset_eq continuous_id continuous_const hr
   simp [this,h.ne']
 --> ⊢ ∀ r > 0, r ∉ {R} → HasDerivAt (fun r => if r < R then Z * (1 - r ^ 2 / R ^ 2) else 0) (if r < R then Z * -(2 * r / R ^ 2) else 0) r
 · intro r _ n
   --> r : ℝ;  a✝ : r > 0;  n : r ∉ {R}
   rcases lt_or_gt_of_ne (show r≠R from n) with l|l
   --> l : r < R
   · have d:HasDerivAt (fun r:ℝ=>r^2) (2*r) r := by simpa using hasDerivAt_pow 2 r
     rw [if_pos l]
     --> ⊢ HasDerivAt (fun r => if r < R then Z * (1 - r ^ 2 / R ^ 2) else 0) (Z * -(2 * r / R ^ 2)) r
     exact (((d.div_const (R^2)).const_sub 1).const_mul Z).congr_of_eventuallyEq ((eventually_lt_nhds l).mono fun y k=>if_pos k)
   --> l : R < r
   · rw [if_neg l.not_gt]
     --> ⊢ HasDerivAt (fun r => if r < R then Z * (1 - r ^ 2 / R ^ 2) else 0) 0 r
     exact (hasDerivAt_const r (0:ℝ)).congr_of_eventuallyEq ((eventually_gt_nhds l).mono fun y k=>if_neg k.not_gt)
 --> ⊢ Weight fun x => (if ‖x - c‖ < R then Z * (1 - ‖x - c‖ ^ 2 / R ^ 2) else 0) / ‖x - c‖
 · simp only [ite_div,zero_div]
   --> ⊢ Weight fun x => if ‖x - c‖ < R then Z * (1 - ‖x - c‖ ^ 2 / R ^ 2) / ‖x - c‖ else 0
   exact wi c R (by fun_prop) (by fun_prop)
 --> ⊢ ∀ (x : Space), ∀ r > 0, ‖x - c‖ = r → 0 ≤ ww R ‖x - c‖ ∧ (ww R ‖x - c‖ = 0 → (if r < R then Z * (1 - r ^ 2 / R ^ 2) else 0) = 0) ∧ 2 * (Z / ‖x - c‖ - PP Z R ‖x - c‖) ≤ (if r < R then Z * -(2 * r / R ^ 2) else 0) + (2 * if r < R then Z * (1 - r ^ 2 / R ^ 2) else 0) / r - (if r < R then Z * (1 - r ^ 2 / R ^ 2) else 0) ^ 2 / ww R ‖x - c‖
 · intro x r p e
   --> x : Space;  r : ℝ;  p : r > 0;  e : ‖x - c‖ = r
   simp only [e,ww,PP]
   --> ⊢ (0 ≤ if r < R then 1 else 0) ∧ ((if r < R then 1 else 0) = 0 → …) ∧ 2 * (Z / r - if r < R then 2 * Z * r / R ^ 2 + (Z * (1 - r ^ 2 / R ^ 2)) ^ 2 / 2 else Z / r) ≤ … - … / if r < R then 1 else 0
   split_ifs
   --> h✝ : r < R
   --> ⊢ 0 ≤ 1 ∧ (1 = 0 → Z * (1 - r ^ 2 / R ^ 2) = 0) ∧ 2 * (Z / r - (2 * Z * r / R ^ 2 + (Z * (1 - r ^ 2 / R ^ 2)) ^ 2 / 2)) ≤ Z * -(2 * r / R ^ 2) + 2 * (Z * (1 - r ^ 2 / R ^ 2)) / r - (Z * (1 - r ^ 2 / R ^ 2)) ^ 2 / 1
   · refine ⟨by simp,by simp,le_of_eq ?_⟩
     --> ⊢ 2 * (Z / r - (2 * Z * r / R ^ 2 + (Z * (1 - r ^ 2 / R ^ 2)) ^ 2 / 2)) = Z * -(2 * r / R ^ 2) + 2 * (Z * (1 - r ^ 2 / R ^ 2)) / r - (Z * (1 - r ^ 2 / R ^ 2)) ^ 2 / 1
     field_simp
     --> ⊢ Z * (2 * R ^ 4 - r * (2 ^ 2 * r * R ^ 2 + Z * (R ^ 2 - r ^ 2) ^ 2)) = Z * (2 * R ^ 2 * (-r ^ 2 + (R ^ 2 - r ^ 2)) - Z * r * (R ^ 2 - r ^ 2) ^ 2)
     ring
   --> h✝ : ¬r < R  ⊢ 0 ≤ 0 ∧ (0 = 0 → 0 = 0) ∧ 2 * (Z / r - Z / r) ≤ 0 + 2 * 0 / r - 0 ^ 2 / 0
   · simp
lemma far (Z R d r:ℝ) (h:0≤Z ∧ 0<d ∧ R≤d) (k:d≤r):PP Z R r≤Z/d := by
 rw [PP,if_neg (h.2.2.trans k).not_gt]
 --> ⊢ Z / r ≤ Z / d
 exact div_le_div_of_nonneg_left h.1 h.2.1 k
lemma tri (x a b:Space) (d:ℝ) (h:d^2≤∑k,(a k-b k)^2):d≤‖x-a‖+‖x-b‖ := …  -- left out, as it's much like another proof
lemma n40 (r:ℝ) (a:0≤r) (b:r<1.6):PP 4 1.6 r≤9.5 := by
 rw [PP,if_pos (by linarith)]
 --> ⊢ 2 * 4 * r / 1.6 ^ 2 + (4 * (1 - r ^ 2 / 1.6 ^ 2)) ^ 2 / 2 ≤ 9.5
 have c:0≤r^2-0^2 := by nlinarith
 have d:0≤1.6^2-r^2 := by nlinarith
 have e:=mul_nonneg c d
 --> e : 0 ≤ (r ^ 2 - 0 ^ 2) * (1.6 ^ 2 - r ^ 2)
 norm_num at *
 --> b : r < 8 / 5;  c : 0 ≤ r ^ 2;  d : r ^ 2 ≤ 64 / 25;  e : 0 ≤ r ^ 2 * (64 / 25 - r ^ 2)
 --> ⊢ 8 * r / (64 / 25) + (4 * (1 - r ^ 2 / (64 / 25))) ^ 2 / 2 ≤ 19 / 2
 nlinarith [sq_nonneg (r-0),sq_nonneg (r-1/5),sq_nonneg (r-1/2)]
lemma n10 (r:ℝ) (a:0≤r) (b:r<0.39):PP 1 0.39 r≤5.7 := …  -- left out, as it's much like another proof
lemma n50 (r:ℝ) (a:0≤r) (b:r<0.3):PP 5 1.9 r≤12.81 := …  -- left out, as it's much like another proof
lemma n51 (r:ℝ) (a:0.3≤r) (b:r<0.4):PP 5 1.9 r≤12.73 := by
 rw [PP,if_pos (by linarith)]
 --> ⊢ 2 * 5 * r / 1.9 ^ 2 + (5 * (1 - r ^ 2 / 1.9 ^ 2)) ^ 2 / 2 ≤ 12.73
 have c:0≤r^2-0.3^2 := by nlinarith
 have d:0≤0.4^2-r^2 := by nlinarith
 have e:=mul_nonneg c d
 --> e : 0 ≤ (r ^ 2 - 0.3 ^ 2) * (0.4 ^ 2 - r ^ 2)
 norm_num at *
 --> a : 3 / 10 ≤ r;  b : r < 2 / 5;  c : 9 / 100 ≤ r ^ 2;  d : r ^ 2 ≤ 4 / 25
 --> e : 0 ≤ (r ^ 2 - 9 / 100) * (4 / 25 - r ^ 2)
 --> ⊢ 10 * r / (361 / 100) + (5 * (1 - r ^ 2 / (361 / 100))) ^ 2 / 2 ≤ 1273 / 100
 nlinarith [sq_nonneg (r-0.3),sq_nonneg (r-1/5),sq_nonneg (r-1/2)]
lemma n52 (r:ℝ) (a:0.4≤r) (b:r<0.5):PP 5 1.9 r≤12.54 := …  -- left out, as it's much like another proof
lemma n53 (r:ℝ) (a:0.5≤r) (b:r<0.7):PP 5 1.9 r≤12.24 := …  -- left out, as it's much like another proof
lemma n54 (r:ℝ) (a:0.7≤r) (b:r<1):PP 5 1.9 r≤11.4 := by
 rw [PP,if_pos (by linarith)]
 --> ⊢ 2 * 5 * r / 1.9 ^ 2 + (5 * (1 - r ^ 2 / 1.9 ^ 2)) ^ 2 / 2 ≤ 11.4
 have c:0≤r^2-0.7^2 := by nlinarith
 have d:0≤1^2-r^2 := by nlinarith
 have e:=mul_nonneg c d
 --> e : 0 ≤ (r ^ 2 - 0.7 ^ 2) * (1 ^ 2 - r ^ 2)
 norm_num at *
 --> a : 7 / 10 ≤ r;  c : 49 / 100 ≤ r ^ 2;  d : |r| ≤ 1;  e : 0 ≤ (r ^ 2 - 49 / 100) * (1 - r ^ 2)
 --> ⊢ 10 * r / (361 / 100) + (5 * (1 - r ^ 2 / (361 / 100))) ^ 2 / 2 ≤ 57 / 5
 nlinarith [sq_nonneg (r-0.7),sq_nonneg (r-1/5),sq_nonneg (r-1/2)]
lemma n55 (r:ℝ) (a:1≤r) (b:r<1.4):PP 5 1.9 r≤10 := …  -- left out, as it's much like another proof
lemma n56 (r:ℝ) (a:1.4≤r) (b:r<1.9):PP 5 1.9 r≤8 := …  -- left out, as it's much like another proof
def c0:Space := !₂[0,3.169,0.577]
def c1:Space := !₂[0,0,-0.973]
def c2:Space := !₂[0,-3.169,0.577]
def c3:Space := !₂[0,5.398,1.756]
def c4:Space := !₂[0,0,-3.266]
def c5:Space := !₂[0,-5.398,1.756]
set_option maxHeartbeats 4000000 in
lemma pt (x:Space):PP 4 1.6 ‖x-c0‖+PP 5 1.9 ‖x-c1‖+PP 4 1.6 ‖x-c2‖+PP 1 0.39 ‖x-c3‖+PP 1 0.39 ‖x-c4‖+PP 1 0.39 ‖x-c5‖≤16.2 ∧ ww 1.6 ‖x-c0‖+ww 1.9 ‖x-c1‖+ww 1.6 ‖x-c2‖+ww 0.39 ‖x-c3‖+ww 0.39 ‖x-c4‖+ww 0.39 ‖x-c5‖≤1 := by
 have l0:=norm_nonneg (x-c0)
 rcases lt_or_ge ‖x-c0‖ 1.6 with h|l0
 · have p0:=n40 _ l0 h
   have d1:1.927≤‖x-c1‖ := by have t:=tri x c0 c1 3.527 (by simp [c0,c1,Fin.sum_univ_three]; norm_num); linarith
   have p1:=far 5 1.9 _ _ (by norm_num) d1
   rw [show ww 1.9 ‖x-c1‖=0 from if_neg (by linarith only [d1])]
   have d2:4.737≤‖x-c2‖ := by have t:=tri x c0 c2 6.337 (by simp [c0,c2,Fin.sum_univ_three]; norm_num); linarith
   have p2:=far 4 1.6 _ _ (by norm_num) d2
   rw [show ww 1.6 ‖x-c2‖=0 from if_neg (by linarith only [d2])]
   have d3:0.921≤‖x-c3‖ := by have t:=tri x c0 c3 2.521 (by simp [c0,c3,Fin.sum_univ_three]; norm_num); linarith
   have p3:=far 1 0.39 _ _ (by norm_num) d3
   rw [show ww 0.39 ‖x-c3‖=0 from if_neg (by linarith only [d3])]
   have d4:3.381≤‖x-c4‖ := by have t:=tri x c0 c4 4.981 (by simp [c0,c4,Fin.sum_univ_three]; norm_num); linarith
   have p4:=far 1 0.39 _ _ (by norm_num) d4
   rw [show ww 0.39 ‖x-c4‖=0 from if_neg (by linarith only [d4])]
   have d5:7.047≤‖x-c5‖ := by have t:=tri x c0 c5 8.647 (by simp [c0,c5,Fin.sum_univ_three]; norm_num); linarith
   have p5:=far 1 0.39 _ _ (by norm_num) d5
   rw [show ww 0.39 ‖x-c5‖=0 from if_neg (by linarith only [d5])]
   exact ⟨by norm_num at p0 p1 p2 p3 p4 p5 ⊢; linarith,by unfold ww; split_ifs <;> norm_num⟩
 have l1:=norm_nonneg (x-c1)
 rcases lt_or_ge ‖x-c1‖ 0.3 with h|l1
 · have p1:=n50 _ l1 h
   have d0:3.227≤‖x-c0‖ := by have t:=tri x c1 c0 3.527 (by simp [c1,c0,Fin.sum_univ_three]; norm_num); linarith
   have p0:=far 4 1.6 _ _ (by norm_num) d0
   rw [show ww 1.6 ‖x-c0‖=0 from if_neg (by linarith only [d0])]
   have d2:3.227≤‖x-c2‖ := by have t:=tri x c1 c2 3.527 (by simp [c1,c2,Fin.sum_univ_three]; norm_num); linarith
   have p2:=far 4 1.6 _ _ (by norm_num) d2
   rw [show ww 1.6 ‖x-c2‖=0 from if_neg (by linarith only [d2])]
   have d3:5.748≤‖x-c3‖ := by have t:=tri x c1 c3 6.048 (by simp [c1,c3,Fin.sum_univ_three]; norm_num); linarith
   have p3:=far 1 0.39 _ _ (by norm_num) d3
   rw [show ww 0.39 ‖x-c3‖=0 from if_neg (by linarith only [d3])]
   have d4:1.992≤‖x-c4‖ := by have t:=tri x c1 c4 2.292 (by simp [c1,c4,Fin.sum_univ_three]; norm_num); linarith
   have p4:=far 1 0.39 _ _ (by norm_num) d4
   rw [show ww 0.39 ‖x-c4‖=0 from if_neg (by linarith only [d4])]
   have d5:5.748≤‖x-c5‖ := by have t:=tri x c1 c5 6.048 (by simp [c1,c5,Fin.sum_univ_three]; norm_num); linarith
   have p5:=far 1 0.39 _ _ (by norm_num) d5
   rw [show ww 0.39 ‖x-c5‖=0 from if_neg (by linarith only [d5])]
   exact ⟨by norm_num at p0 p1 p2 p3 p4 p5 ⊢; linarith,by unfold ww; split_ifs <;> norm_num⟩
 rcases lt_or_ge ‖x-c1‖ 0.4 with h|l1
 · have p1:=n51 _ l1 h
   have d0:3.127≤‖x-c0‖ := by have t:=tri x c1 c0 3.527 (by simp [c1,c0,Fin.sum_univ_three]; norm_num); linarith
   have p0:=far 4 1.6 _ _ (by norm_num) d0
   rw [show ww 1.6 ‖x-c0‖=0 from if_neg (by linarith only [d0])]
   have d2:3.127≤‖x-c2‖ := by have t:=tri x c1 c2 3.527 (by simp [c1,c2,Fin.sum_univ_three]; norm_num); linarith
   have p2:=far 4 1.6 _ _ (by norm_num) d2
   rw [show ww 1.6 ‖x-c2‖=0 from if_neg (by linarith only [d2])]
   have d3:5.648≤‖x-c3‖ := by have t:=tri x c1 c3 6.048 (by simp [c1,c3,Fin.sum_univ_three]; norm_num); linarith
   have p3:=far 1 0.39 _ _ (by norm_num) d3
   rw [show ww 0.39 ‖x-c3‖=0 from if_neg (by linarith only [d3])]
   have d4:1.892≤‖x-c4‖ := by have t:=tri x c1 c4 2.292 (by simp [c1,c4,Fin.sum_univ_three]; norm_num); linarith
   have p4:=far 1 0.39 _ _ (by norm_num) d4
   rw [show ww 0.39 ‖x-c4‖=0 from if_neg (by linarith only [d4])]
   have d5:5.648≤‖x-c5‖ := by have t:=tri x c1 c5 6.048 (by simp [c1,c5,Fin.sum_univ_three]; norm_num); linarith
   have p5:=far 1 0.39 _ _ (by norm_num) d5
   rw [show ww 0.39 ‖x-c5‖=0 from if_neg (by linarith only [d5])]
   exact ⟨by norm_num at p0 p1 p2 p3 p4 p5 ⊢; linarith,by unfold ww; split_ifs <;> norm_num⟩
 rcases lt_or_ge ‖x-c1‖ 0.5 with h|l1
 · have p1:=n52 _ l1 h
   have d0:3.027≤‖x-c0‖ := by have t:=tri x c1 c0 3.527 (by simp [c1,c0,Fin.sum_univ_three]; norm_num); linarith
   … (32 more lines like those above)
   exact ⟨by norm_num at p0 p1 p2 p3 p4 p5 ⊢; linarith,by unfold ww; split_ifs <;> norm_num⟩
 rcases lt_or_ge ‖x-c1‖ 1 with h|l1
 · have p1:=n54 _ l1 h
   have d0:2.527≤‖x-c0‖ := by have t:=tri x c1 c0 3.527 (by simp [c1,c0,Fin.sum_univ_three]; norm_num); linarith
   have p0:=far 4 1.6 _ _ (by norm_num) d0
   … (49 more lines like those above)
   exact ⟨by norm_num at p0 p1 p2 p3 p4 p5 ⊢; linarith,by unfold ww; split_ifs <;> norm_num⟩
 have l2:=norm_nonneg (x-c2)
 rcases lt_or_ge ‖x-c2‖ 1.6 with h|l2
 · have p2:=n40 _ l2 h
   have d0:4.737≤‖x-c0‖ := by have t:=tri x c2 c0 6.337 (by simp [c2,c0,Fin.sum_univ_three]; norm_num); linarith
   … (71 more lines like those above)
   exact ⟨by norm_num at p0 p1 p2 p3 p4 p5 ⊢; linarith,by unfold ww; split_ifs <;> norm_num⟩
 · skip
   have d0:1.6≤‖x-c0‖ := by linarith
   have p0:=far 4 1.6 _ _ (by norm_num) d0
   rw [show ww 1.6 ‖x-c0‖=0 from if_neg (by linarith only [d0])]
   have d1:1.9≤‖x-c1‖ := by linarith
   have p1:=far 5 1.9 _ _ (by norm_num) d1
   rw [show ww 1.9 ‖x-c1‖=0 from if_neg (by linarith only [d1])]
   have d2:1.6≤‖x-c2‖ := by linarith
   have p2:=far 4 1.6 _ _ (by norm_num) d2
   rw [show ww 1.6 ‖x-c2‖=0 from if_neg (by linarith only [d2])]
   have d3:0.39≤‖x-c3‖ := by linarith
   have p3:=far 1 0.39 _ _ (by norm_num) d3
   rw [show ww 0.39 ‖x-c3‖=0 from if_neg (by linarith only [d3])]
   have d4:0.39≤‖x-c4‖ := by linarith
   have p4:=far 1 0.39 _ _ (by norm_num) d4
   rw [show ww 0.39 ‖x-c4‖=0 from if_neg (by linarith only [d4])]
   have d5:0.39≤‖x-c5‖ := by linarith
   have p5:=far 1 0.39 _ _ (by norm_num) d5
   rw [show ww 0.39 ‖x-c5‖=0 from if_neg (by linarith only [d5])]
   exact ⟨by norm_num at p0 p1 p2 p3 p4 p5 ⊢; linarith,by norm_num⟩
def vv (x:Space):ℝ := 4/‖x-c0‖+5/‖x-c1‖+4/‖x-c2‖+1/‖x-c3‖+1/‖x-c4‖+1/‖x-c5‖
lemma wv:Weight vv := by unfold vv; fun_prop
lemma ob (u) (hu:Test u):∫x,vv x*u x^2 ≤ (∫x,1*gradSq u x)/2+16.2*∫x,u x^2 := by
 have w:=wv
 --> w : Weight vv
 have k {a b} (h:BB a b) (p:∀x,2*vv x-32.4≤a x) (q:∀x,b x≤1):∫x,(2*vv x-32.4)*u x^2≤∫x,1*gradSq u x := by
  obtain ⟨h1,h2,h⟩:=h
  --> h1 : Weight a;  h2 : Weight b
  --> h : ∀ (u : Space → ℝ), Test u → ∫ (x : Space), a x * u x ^ 2 ≤ ∫ (x : Space), b x * gradSq u x
  refine le_trans ?_ ((h u hu).trans ?_)
  --> ⊢ ∫ (x : Space), (2 * vv x - 32.4) * u x ^ 2 ≤ ∫ (x : Space), a x * u x ^ 2
  · exact integral_mono (by fun_prop) (by fun_prop) fun x=>mul_le_mul_of_nonneg_right (p x) (sq_nonneg _)
  --> ⊢ ∫ (x : Space), b x * gradSq u x ≤ ∫ (x : Space), 1 * gradSq u x
  · exact integral_mono (by fun_prop) (by fun_prop) fun x=>mul_le_mul_of_nonneg_right (q x) (by unfold gradSq; /-> x : Space  ⊢ 0 ≤ ∑ k, pd (unit k) u x ^ 2 -/ positivity)
 have h:=k ((((((bb 4 1.6 c0 (by norm_num)).add (bb 5 1.9 c1 (by norm_num))).add (bb 4 1.6 c2 (by norm_num))).add (bb 1 0.39 c3 (by norm_num))).add (bb 1 0.39 c4 (by norm_num))).add (bb 1 0.39 c5 (by norm_num))) (fun x=>by unfold vv; linarith [(pt x).1]) (fun x=>(pt x).2)
 --> h : ∫ (x : Space), (2 * vv x - 32.4) * u x ^ 2 ≤ ∫ (x : Space), 1 * gradSq u x
 simp (disch:=fun_prop) only [sub_mul,mul_assoc,integral_sub,integral_const_mul] at h ⊢
 --> h : (2 * ∫ (a : Space), vv a * u a ^ 2) - 32.4 * ∫ (a : Space), u a ^ 2 ≤ 1 * ∫ (a : Space), gradSq u a
 --> ⊢ ∫ (x : Space), vv x * u x ^ 2 ≤ (1 * ∫ (a : Space), gradSq u a) / 2 + 16.2 * ∫ (x : Space), u x ^ 2
 linarith
end
end

-- Module B
section
open QM MeasureTheory
noncomputable section
set_option synthInstance.maxSize 4000
set_option synthInstance.maxHeartbeats 400000
set_option maxHeartbeats 1500000
abbrev MM (n:ℕ):=molecule n 8 nuclei
abbrev LL:Fin 16:=Fin.last 15
abbrev SS:=Slice.several (Fin.castSucc (n:=15)) (Fin.castSucc_injective _)
def ini (x:Config 16):Config 15:=fun i=>x i.castSucc
def dV (x:Config 16):ℝ:=(MM 16).potential x-(MM 15).potential (ini x)
lemma wM (n):Weight (MM n).potential:=(regular_molecule _ _ _).weight
lemma dVe (x):dV x=(∑j:Fin 15,1/‖x LL-x j.castSucc‖)-(nuclei.map fun n=>n.1/‖x LL-n.2‖).sum := by
 simp only [dV,molecule,coulomb]
 --> ⊢ ∑ i, (∑ j < i, 1 / ‖x i - x j‖ - (List.map (fun n => n.1 / ‖x i - n.2‖) nuclei).sum) + nuclearRepulsion nuclei - (∑ i, (∑ j < i, 1 / ‖ini x i - ini x j‖ - (List.map (fun n => n.1 / ‖ini x i - n.2‖) nuclei).sum) + nuclearRepulsion nuclei) = …
 rw [Fin.sum_univ_castSucc]
 --> ⊢ ∑ i, (∑ j < i.castSucc, 1 / ‖x i.castSucc - x j‖ - (List.map (fun n => n.1 / ‖x i.castSucc - n.2‖) nuclei).sum) + (∑ j < Fin.last 15, 1 / ‖x (Fin.last 15) - x j‖ - (List.map (fun n => n.1 / ‖x (Fin.last 15) - n.2‖) nuclei).sum) + nuclearRepulsion nuclei - … = …
 simp only [Fin.Iio_last_eq_map,←Fin.map_castSuccEmb_Iio,Finset.sum_map,Fin.castSuccEmb_apply,ini,LL]
 ring
lemma wI:Weight fun x=>(MM 15).potential (ini x) := by
 simp only [molecule,coulomb,ini,nuclei,List.map,List.sum_cons,List.sum_nil]
 fun_prop
lemma wD:Weight dV := by
 have a (f g:Config 16→ℝ) (h:Weight f) (k:Weight g):Weight fun x=>f x-g x := by fun_prop
 exact a _ _ (wM 16) wI
lemma spl {f:Config 16→ℝ} (h:Test f):∃Q,SS.Lifts f (MM 15).energy Q ∧ (MM 16).energy f=Q+(∫x,gradSqOf LL f x)/2+∫x,dV x*f x^2 := by
 have a:=(Slice.Lifts.sum Finset.univ fun (i:Fin 15) _=>(lifts_gradSqOf h (Fin.castSucc_injective 15) i (w:=fun _=>1) (by fun_prop)).div_const 2).add (SS.lifts_mean h.rapid (wM 15))
 --> a : (Slice.several Fin.castSucc ⋯).Lifts f (fun u => ∑ a, (∫ (y : Config 15), 1 * gradSqOf a u y) / 2 + ∫ (y : Config 15), (MM 15).potential y * u y ^ 2) (∑ a, (∫ (x : Config 16), 1 * gradSqOf a.castSucc f x) / 2 + ∫ (x : Config (15 + 1)), (MM 15).potential (SS.get x) * f x ^ 2)
 have m (n i):(MM n).mass i=1:=rfl
 refine ⟨(∑i:Fin 15,(∫x,gradSqOf i.castSucc f x)/2)+∫x,(MM 15).potential (ini x)*f x^2,?_,?_⟩
 --> ⊢ SS.Lifts f (MM 15).energy (∑ i, (∫ (x : Config (15 + 1)), gradSqOf i.castSucc f x) / 2 + ∫ (x : Config 16), (MM 15).potential (ini x) * f x ^ 2)
 · simp only [Slice.Lifts,fun x=>energy_eq (wM 15) (SS.test h x).trial,m,mul_one,one_mul] at a ⊢
   --> ⊢ Integrable (fun x => ∑ x_1, (∫ (x_2 : Config 15), gradSqOf x_1 (fun y => f (SS.put x y)) x_2) / 2 + ∫ (x_1 : Fin 15 → Space), (MM 15).potential x_1 * f (SS.put x x_1) ^ 2) SS.rest ∧ ∫ (x : Config (15 + 1)), ∑ x_1, (∫ (x_2 : Config 15), gradSqOf x_1 (fun y => f (SS.put x y)) x_2) / 2 + ∫ (x_1 : Fin 15 → Space), (MM 15).potential x_1 * f (SS.put x x_1) ^ 2 ∂SS.rest = … + …
   exact a
 --> ⊢ (MM 16).energy f = (∑ i, (∫ (x : Config (15 + 1)), gradSqOf i.castSucc f x) / 2 + ∫ (x : Config 16), (MM 15).potential (ini x) * f x ^ 2) + … + ∫ (x : Config 16), dV x * f x ^ 2
 · have i (v) (w:Weight v):Integrable fun x=>v x*f x^2 := by fun_prop
   rw [energy_eq (wM 16) h.trial,Fin.sum_univ_castSucc]
   --> ⊢ ∑ i, (∫ (x : Config 16), gradSqOf i.castSucc f x) / (2 * (MM 16).mass i.castSucc) + (∫ (x : Config 16), gradSqOf (Fin.last 15) f x) / (2 * (MM 16).mass (Fin.last 15)) + ∫ (x : Fin 16 → Space), (MM 16).potential x * f x ^ 2 = …
   simp only [dV,sub_mul,m,mul_one,LL]
   --> ⊢ ∑ x, (∫ (x_1 : Config 16), gradSqOf x.castSucc f x_1) / 2 + … / 2 + … = … + (∫ (x : Config 16), gradSqOf (Fin.last 15) f x) / 2 + ∫ (x : Config 16), (MM 16).potential x * f x ^ 2 - (MM 15).potential (ini x) * f x ^ 2
   rw [integral_sub (i _ (wM 16)) (i _ wI)]
   --> ⊢ … = … + ((∫ (a : Config 16), (MM 16).potential a * f a ^ 2) - ∫ (a : Config 16), (MM 15).potential (ini a) * f a ^ 2)
   ring
def sg (j:Fin 16):ℝ:=if j=LL then 1 else -1
def JJ:Finset (Fin 16):={j|8≤j.val}
open Equiv in
lemma comb:∀a b:Fin 16,a≠b→(a.val<8↔b.val<8)→∀j,(j∈JJ↔swap a b j∈JJ) ∧ (j∈JJ→
 let c:=if a=LL then j else a
 let d:=if b=LL then j else b
 (∀i,swap a b (swap j LL i)=swap (swap a b j) LL (swap c d i)) ∧
 (if c=d then ¬(j=LL↔swap a b j=LL) else c≠LL ∧ d≠LL ∧ (c.val<8↔d.val<8) ∧ (j=LL↔swap a b j=LL)) ∧ c≠d ∨
 (∀i,swap a b (swap j LL i)=swap (swap a b j) LL i) ∧ ¬(j=LL↔swap a b j=LL)) := by
 decide +kernel
lemma pau (F:Config 16→ℝ) (h:∀a b,a≠LL→b≠LL→a≠b→(a.val<8↔b.val<8)→∀x,F (x∘Equiv.swap a b)= -F x):Pauli 8 fun x=>∑j∈JJ,sg j*F (x∘Equiv.swap j LL) := by
 intro a b n s x
 --> a b : Fin 16;  n : a ≠ b;  s : ↑a < 8 ↔ ↑b < 8;  x : Fin 16 → Space
 --> ⊢ (fun x => …) (x ∘ ⇑(Equiv.swap a b)) = -(fun x => ∑ j ∈ JJ, sg j * F (x ∘ ⇑(Equiv.swap j LL))) x
 beta_reduce
 --> ⊢ ∑ j ∈ JJ, sg j * F ((x ∘ ⇑(Equiv.swap a b)) ∘ ⇑(Equiv.swap j LL)) = -…
 rw [←Finset.sum_neg_distrib]
 --> ⊢ … = ∑ x_1 ∈ JJ, -(sg x_1 * F (x ∘ ⇑(Equiv.swap x_1 LL)))
 refine Finset.sum_equiv (Equiv.swap a b) (fun j=>(comb a b n s j).1) fun j hj=>?_
 --> j : Fin 16;  hj : j ∈ JJ
 --> ⊢ … = -(sg ((Equiv.swap a b) j) * F (x ∘ ⇑(Equiv.swap ((Equiv.swap a b) j) LL)))
 rcases (comb a b n s j).2 hj with ⟨e,k,m⟩|⟨e,k⟩
 --> e : ∀ (i : Fin 16), (Equiv.swap a b) ((Equiv.swap j LL) i) = (Equiv.swap ((Equiv.swap a b) j) LL) ((Equiv.swap (if a = LL then j else a) (if b = LL then j else b)) i)
 --> k : if (if a = LL then j else a) = if b = LL then j else b then ¬(j = LL ↔ (Equiv.swap a b) j = LL) else (if a = LL then j else a) ≠ LL ∧ (if b = LL then j else b) ≠ LL ∧ (↑(if a = LL then j else a) < 8 ↔ ↑(if b = LL then j else b) < 8) ∧ (j = LL ↔ (Equiv.swap a b) j = LL)
 --> m : (if a = LL then j else a) ≠ if b = LL then j else b
 · rw [if_neg m] at k
   --> k : (if a = LL then j else a) ≠ LL ∧ (if b = LL then j else b) ≠ LL ∧ (↑(if a = LL then j else a) < 8 ↔ ↑(if b = LL then j else b) < 8) ∧ (j = LL ↔ (Equiv.swap a b) j = LL)
   rw [←mul_neg,←h _ _ k.1 k.2.1 m k.2.2.1]
   --> ⊢ … = sg ((Equiv.swap a b) j) * F (… ∘ ⇑(Equiv.swap (if a = LL then j else a) (if b = LL then j else b)))
   exact congrArg₂ _ (if_congr k.2.2.2 rfl rfl) (congrArg F (funext fun i=>congrArg x (e i)))
 --> e : ∀ (i : Fin 16), (Equiv.swap a b) ((Equiv.swap j LL) i) = (Equiv.swap ((Equiv.swap a b) j) LL) i
 --> k : ¬(j = LL ↔ (Equiv.swap a b) j = LL)
 · rw [←neg_mul]
   --> ⊢ … = -sg ((Equiv.swap a b) j) * …
   refine congrArg₂ _ ?_ (congrArg F (funext fun i=>congrArg x (e i)))
   --> ⊢ sg j = -sg ((Equiv.swap a b) j)
   unfold sg
   --> ⊢ (if j = LL then 1 else -1) = -if (Equiv.swap a b) j = LL then 1 else -1
   split_ifs with p q q
   --> p : j = LL;  q : (Equiv.swap a b) j = LL  ⊢ 1 = -1
   · exact (k (iff_of_true p q)).elim
   --> p : j = LL;  q : ¬(Equiv.swap a b) j = LL  ⊢ 1 = - -1
   · simp
   --> p : ¬j = LL;  q : (Equiv.swap a b) j = LL  ⊢ -1 = -1
   · simp
   --> p : ¬j = LL;  q : ¬(Equiv.swap a b) j = LL  ⊢ -1 = - -1
   · exact (k (iff_of_false p q)).elim
lemma tp {F:Config 16→ℝ} (h:Test F) (σ:Equiv.Perm (Fin 16)):Test fun x:Config 16=>F (x∘σ) :=
 ⟨h.smooth.comp (contDiff_pi.2 fun i=>contDiff_apply ℝ Space (σ i)),h.compact.comp_homeomorph (Homeomorph.piCongrLeft (Y:=fun _=>Space) σ).symm⟩
lemma anti {F:Config 16→ℝ} (h:Test F) (p:Pauli 8 fun x=>∑j∈JJ,sg j*F (x∘Equiv.swap j LL)) (R:ℝ)
 (s:∀x,F x≠0→R+1≤‖x LL‖ ∧ ∀i,i≠LL→‖x i‖≤R):(MM 16).groundEnergy*∫x,F x^2≤(MM 16).energy F := by
 let G (j:Fin 16) (x:Config 16):=F (x∘Equiv.swap j LL)
 have t (j):Test (G j):=tp h _
 have d (i j) (n:j≠i) (x):x∉tsupport (G i) ∨ x∉tsupport (G j) := by
  by_contra! c
  --> c : x ∈ tsupport (G i) ∧ x ∈ tsupport (G j)  ⊢ False
  have a:tsupport (G i)⊆{x|R+1≤‖x i‖}:=closure_minimal (fun x k=>by simpa using (s _ k).1) (isClosed_le (by fun_prop) (by fun_prop))
  have b:tsupport (G j)⊆{x|‖x i‖≤R}:=closure_minimal (fun x k=>by simpa using (s _ k).2 (Equiv.swap j LL i) (by simpa [Equiv.swap_apply_eq_iff] using n.symm)) (isClosed_le (by fun_prop) (by fun_prop))
  have:R+1≤R:=le_trans (a c.1) (b c.2)
  linarith
 have e (i):form (MM 16) (G i) (G i)=(MM 16).energy F := by
  rw [form_self]
  --> ⊢ (MM 16).energy (G i) = (MM 16).energy F
  symm
  --> ⊢ (MM 16).energy F = (MM 16).energy (G i)
  unfold Particles.energy
  --> ⊢ ∫ (x : Fin 16 → Space), kinetic (MM 16).mass F x + (MM 16).potential x * F x ^ 2 = ∫ (x : Fin 16 → Space), kinetic (MM 16).mass (G i) x + (MM 16).potential x * G i x ^ 2
  rw [←integral_relabel (Equiv.swap i LL)]
  --> ⊢ ∫ (x : Config 16), kinetic (MM 16).mass F (x ∘ ⇑(Equiv.swap i LL)) + (MM 16).potential (x ∘ ⇑(Equiv.swap i LL)) * F (x ∘ ⇑(Equiv.swap i LL)) ^ 2 = …
  refine integral_congr_ae (.of_forall fun x=>congrArg₂ (·+·) ?_ ?_)
  --> x : Config 16  ⊢ kinetic (MM 16).mass F (x ∘ ⇑(Equiv.swap i LL)) = kinetic (MM 16).mass (G i) x
  · refine Fintype.sum_equiv (Equiv.swap i LL) _ _ fun j=>?_
    --> j : Fin 16
    --> ⊢ ∑ k, (fderiv ℝ F (x ∘ ⇑(Equiv.swap i LL))) (Pi.single j (EuclideanSpace.single k 1)) ^ 2 / (2 * (MM 16).mass j) = ∑ k, (fderiv ℝ (G i) x) (Pi.single ((Equiv.swap i LL) j) (EuclideanSpace.single k 1)) ^ 2 / (2 * (MM 16).mass ((Equiv.swap i LL) j))
    have r:=fun k=>pd_relabel (ψ:=F) (Equiv.swap i LL) j k x
    --> r : ∀ (k : Fin 3), pd (unitOf ((Equiv.swap i LL) j) k) (fun x => F (x ∘ ⇑(Equiv.swap i LL))) x = pd (unitOf j k) F (x ∘ ⇑(Equiv.swap i LL))
    simp only [pd,unitOf,QM.unit] at r
    --> r : ∀ (k : Fin 3), (fderiv ℝ … x) (Pi.single ((Equiv.swap i LL) j) (EuclideanSpace.single k 1)) = (fderiv ℝ F (x ∘ ⇑(Equiv.swap i LL))) (Pi.single j (EuclideanSpace.single k 1))
    simp only [G,r,molecule]
  --> x : Config 16
  --> ⊢ (MM 16).potential (x ∘ ⇑(Equiv.swap i LL)) * F (x ∘ ⇑(Equiv.swap i LL)) ^ 2 = (MM 16).potential x * G i x ^ 2
  · rw [molecule_potential_comp]
 have q (i) (a:ℝ):sg i*a*sg i=a:=by unfold sg; /-> ⊢ ((if i = LL then 1 else -1) * a * if i = LL then 1 else -1) = a -/ split_ifs <;> ring
 have k:=(regular_molecule 16 8 nuclei).le_groundEnergy_iff.1 le_rfl (fun x=>∑j∈JJ,sg j*G j x) (by clear_value G; fun_prop) p
 --> k : (molecule 16 8 nuclei).groundEnergy * ∫ (x : Fin 16 → Space), (∑ j ∈ JJ, sg j * G j x) ^ 2 ≤ (molecule 16 8 nuclei).energy fun x => ∑ j ∈ JJ, sg j * G j x
 rw [←form_self,form_sum_sum (wM 16) _ _ _ _ (fun i _=>(t i).trial) (fun i _=>(t i).trial)] at k
 --> k : … ≤ ∑ i ∈ JJ, ∑ j ∈ JJ, sg i * form (MM 16) (G i) (G j) * sg j
 simp only [sq] at k
 --> k : (molecule 16 8 nuclei).groundEnergy * ∫ (x : Fin 16 → Space), (∑ j ∈ JJ, sg j * G j x) * ∑ j ∈ JJ, sg j * G j x ≤ …
 rw [integral_sum_mul_sum _ _ _ _ (fun i _ j _=>(t j).integrable_mul (t i).continuous)] at k
 --> k : (molecule 16 8 nuclei).groundEnergy * ∑ i ∈ JJ, ∑ j ∈ JJ, (sg i * ∫ (x : Config 16), G i x * G j x) * sg j ≤ …
 have A:∀i∈JJ,∑j∈JJ,sg i*form (MM 16) (G i) (G j)*sg j=(MM 16).energy F := by
  intro i hi
  --> i : Fin 16;  hi : i ∈ JJ
  rw [Finset.sum_eq_single_of_mem i hi,q,e]
  --> ⊢ ∀ b ∈ JJ, b ≠ i → sg i * form (MM 16) (G i) (G b) * sg b = 0
  intro j _ n
  --> j : Fin 16;  a✝ : j ∈ JJ;  n : j ≠ i  ⊢ sg i * form (MM 16) (G i) (G j) * sg j = 0
  rw [form,integral_eq_zero_of_ae (.of_forall fun x=>?_)]
  --> ⊢ sg i * 0 * sg j = 0
  · simp
  --> x : Config 16
  --> ⊢ ∑ i_1, ∑ k, pd (unitOf i_1 k) (G i) x * pd (unitOf i_1 k) (G j) x / (2 * (MM 16).mass i_1) + (MM 16).potential x * (G i x * G j x) = 0 x
  rcases d i j n x with z|z <;> simp [pd,fderiv_of_notMem_tsupport ℝ z,image_eq_zero_of_notMem_tsupport z]
 have B:∀i∈JJ,∑j∈JJ,sg i*(∫x,G i x*G j x)*sg j=∫x,F x^2 := by
  intro i hi
  --> i : Fin 16;  hi : i ∈ JJ
  rw [Finset.sum_eq_single_of_mem i hi,q]
  --> ⊢ ∫ (x : Config 16), G i x * G i x = ∫ (x : Config 16), F x ^ 2
  · simp only [sq]; /-> ⊢ ∫ (x : Config 16), G i x * G i x = ∫ (x : Config 16), F x * F x -/ exact integral_relabel _ (fun x=>F x*F x)
  --> ⊢ ∀ b ∈ JJ, b ≠ i → (sg i * ∫ (x : Config 16), G i x * G b x) * sg b = 0
  intro j _ n
  --> j : Fin 16;  a✝ : j ∈ JJ;  n : j ≠ i  ⊢ (sg i * ∫ (x : Config 16), G i x * G j x) * sg j = 0
  rw [integral_eq_zero_of_ae (.of_forall fun x=>?_)]
  --> ⊢ sg i * 0 * sg j = 0
  · simp
  --> x : Config 16  ⊢ G i x * G j x = 0 x
  rcases d i j n x with z|z <;> simp [image_eq_zero_of_notMem_tsupport z]
 rw [Finset.sum_congr rfl A,Finset.sum_congr rfl B] at k
 --> k : (molecule 16 8 nuclei).groundEnergy * ∑ x ∈ JJ, ∫ (x : Config 16), F x ^ 2 ≤ ∑ x ∈ JJ, (MM 16).energy F
 simp only [Finset.sum_const,show JJ.card=8 by decide,nsmul_eq_mul,Nat.cast_ofNat] at k
 --> k : (molecule 16 8 nuclei).groundEnergy * (8 * ∫ (x : Config 16), F x ^ 2) ≤ 8 * (MM 16).energy F
 linarith
lemma wave (R e:ℝ) (he:0<e):∃u:Space→ℝ,Test u ∧ (∃y,u y≠0) ∧ (∀y,u y≠0→R≤‖y‖) ∧ ∫y,gradSq u y≤e*∫y,u y^2 := …  -- left out, as it's proved elsewhere
lemma hvz:(MM 16).groundEnergy≤(MM 15).groundEnergy := …  -- left out, as it's proved elsewhere
end
end

-- Module Main
section
open QM MeasureTheory
lemma upp:(MM 15).groundEnergy-16.2≤(MM 16).groundEnergy := by
 refine (regular_molecule 16 8 nuclei).le_groundEnergy_iff.2 fun f t p=>?_
 --> f : (Fin 16 → Space) → ℝ;  t : Test f;  p : (molecule 16 8 nuclei).Allowed f
 --> ⊢ ((MM 15).groundEnergy - 16.2) * ∫ (x : Fin 16 → Space), f x ^ 2 ≤ (molecule 16 8 nuclei).energy f
 obtain ⟨Q,l,E⟩:=spl t
 --> Q : ℝ;  l : SS.Lifts f (MM 15).energy Q
 --> E : (MM 16).energy f = Q + (∫ (x : Config 16), gradSqOf LL f x) / 2 + ∫ (x : Config 16), dV x * f x ^ 2
 have a:=((SS.lifts_sq t.rapid).const_mul (MM 15).groundEnergy).le l fun x=>(regular_molecule 15 8 nuclei).le_groundEnergy_iff.1 le_rfl _ (SS.test t x) (Slice.several_pauli _ p x fun _ _ h=>h)
 --> a : (MM 15).groundEnergy * ∫ (x : Config (15 + 1)), f x ^ 2 ≤ Q
 have b:=((Slice.one LL).lifts_mean t.rapid wv).le (((lifts_gradSq t LL (w:=fun _=>1) (by fun_prop)).div_const 2).add (((Slice.one LL).lifts_sq t.rapid).const_mul 16.2)) fun x=>ob _ ((Slice.one LL).test t x)
 --> b : ∫ (x : Config 16), vv ((Slice.one LL).get x) * f x ^ 2 ≤ (∫ (x : Config 16), 1 * gradSqOf LL f x) / 2 + 16.2 * ∫ (x : Config 16), f x ^ 2
 change (∫x,vv (x LL)*f x^2)≤_ at b
 --> b : ∫ (x : Fin 16 → Space), vv (x LL) * f x ^ 2 ≤ …
 have w:=wD
 --> w : Weight dV
 have c:∫x,-vv (x LL)*f x^2≤∫x,dV x*f x^2:=integral_mono (by unfold vv; fun_prop) (by fun_prop) fun x=>by
  --> x : Fin 16 → Space  ⊢ -vv (x LL) * f x ^ 2 ≤ dV x * f x ^ 2
  refine mul_le_mul_of_nonneg_right ?_ (sq_nonneg _)
  --> ⊢ -vv (x LL) ≤ dV x
  have:0≤∑j:Fin 15,1/‖x LL-x j.castSucc‖:=by positivity
  simp only [dVe,vv,nuclei,List.map,List.sum_cons,List.sum_nil,c0,c1,c2,c3,c4,c5]
  linarith
 simp only [neg_mul,integral_neg,one_mul] at b c
 --> b : … ≤ (∫ (x : Config 16), gradSqOf LL f x) / 2 + 16.2 * ∫ (x : Config 16), f x ^ 2
 --> c : -∫ (a : Fin 16 → Space), vv (a LL) * f a ^ 2 ≤ ∫ (x : Config 16), dV x * f x ^ 2
 linarith
theorem main : Facts → Claim (0) ∧ ¬Claim (16.2001) := by
 intro _
 --> a✝ : Facts
 unfold Claim quantity
 --> ⊢ 0 ≤ (molecule 15 8 nuclei).groundEnergy - (molecule 16 8 nuclei).groundEnergy ∧ ¬16.2001 ≤ (molecule 15 8 nuclei).groundEnergy - (molecule 16 8 nuclei).groundEnergy
 exact ⟨by linarith [hvz],by linarith [upp]⟩
end
```
